# Energy of the ion CH₆BeN⁺ (SMILES [BeH][CH2][NH3+]): bounds proved in Lean

## Problem

I want rigorous lower and upper bounds on the ground-state energy of the ion CH₆BeN⁺ (SMILES [BeH][CH2][NH3+]), in hartree. It has 22 electrons, whose total spin is free. The Hamiltonian is the nonrelativistic Coulomb one, with fixed point nuclei, and the energy includes their repulsion. The Lean file below gives their positions in bohr.

## Result

The exact value is between -173.3015 and -110.1941. The bounds differ by 36% of the size of the lower one.

## The claim in Lean 4

```lean
import Mathlib

open MeasureTheory

abbrev Space := EuclideanSpace ℝ (Fin 3)

/-- `N` quantum particles: their masses, their potential energy, and a condition on their wave function. -/
structure Particles (N : ℕ) where
  mass : Fin N → ℝ
  potential : (Fin N → Space) → ℝ
  Allowed : ((Fin N → Space) → ℝ) → Prop

def Particles.IsState {N : ℕ} (S : Particles N) (ψ : (Fin N → Space) → ℝ) : Prop :=
  ContDiff ℝ (⊤ : ℕ∞) ψ ∧ HasCompactSupport ψ ∧ S.Allowed ψ ∧ ∫ x, ψ x ^ 2 = 1

noncomputable def kinetic {N : ℕ} (mass : Fin N → ℝ) (ψ : (Fin N → Space) → ℝ)
    (x : Fin N → Space) : ℝ :=
  ∑ i, ∑ k, fderiv ℝ ψ x (Pi.single i (EuclideanSpace.single k 1)) ^ 2 / (2 * mass i)

noncomputable def Particles.energy {N : ℕ} (S : Particles N) (ψ : (Fin N → Space) → ℝ) : ℝ :=
  ∫ x, (kinetic S.mass ψ x + S.potential x * ψ x ^ 2)

noncomputable def Particles.groundEnergy {N : ℕ} (S : Particles N) : ℝ :=
  sInf (S.energy '' {ψ | S.IsState ψ})

/-- The Pauli principle for electrons, of which the first `up` have spin up and the rest spin down. -/
def Pauli {N : ℕ} (up : ℕ) (ψ : (Fin N → Space) → ℝ) : Prop :=
  ∀ i j : Fin N, i ≠ j → (i.val < up ↔ j.val < up) → ∀ x, ψ (x ∘ Equiv.swap i j) = -ψ x

/-- The Coulomb energy of electrons at `x`, among nuclei given as (charge, position). -/
noncomputable def coulomb {N : ℕ} (nuclei : List (ℝ × Space)) (x : Fin N → Space) : ℝ :=
  ∑ i, ((∑ j ∈ Finset.Iio i, 1 / ‖x i - x j‖) - (nuclei.map fun n => n.1 / ‖x i - n.2‖).sum)

/-- The Coulomb repulsion of the nuclei, with each pair counted once. -/
noncomputable def nuclearRepulsion : List (ℝ × Space) → ℝ
  | [] => 0
  | n :: rest => (rest.map fun m => n.1 * m.1 / ‖n.2 - m.2‖).sum + nuclearRepulsion rest

/-- `N` electrons, `up` of them with spin up, among fixed nuclei. -/
noncomputable def molecule (N up : ℕ) (nuclei : List (ℝ × Space)) : Particles N where
  mass _ := 1
  potential x := coulomb nuclei x + nuclearRepulsion nuclei
  Allowed := Pauli up

/-- The same particles, with a further condition on their wave function. -/
def Particles.restrict {N : ℕ} (S : Particles N) (P : ((Fin N → Space) → ℝ) → Prop) : Particles N :=
  { S with Allowed := fun ψ => S.Allowed ψ ∧ P ψ }

/-- The same particles, with `V` added to their potential energy. -/
def Particles.perturb {N : ℕ} (S : Particles N) (V : (Fin N → Space) → ℝ) : Particles N :=
  { S with potential := fun x => S.potential x + V x }

/-- The energy levels, by the min-max principle. They are counted from 0, with multiplicity. -/
noncomputable def Particles.level {N : ℕ} (S : Particles N) (k : ℕ) : ℝ :=
  sInf {E | ∃ ψ : Fin (k + 1) → (Fin N → Space) → ℝ, ∀ c : Fin (k + 1) → ℝ, ∑ a, c a ^ 2 = 1 →
    S.IsState (∑ a, c a • ψ a) ∧ S.energy (∑ a, c a • ψ a) ≤ E}

noncomputable def mean {N : ℕ} (f ψ : (Fin N → Space) → ℝ) : ℝ :=
  ∫ x, f x * ψ x ^ 2

/-- The value of `A` in the ground state, or its least value if there are several: the lower limit of
`A ψ` as the energy of `ψ` tends to the lowest. -/
noncomputable def Particles.groundValue {N : ℕ} (S : Particles N) (A : ((Fin N → Space) → ℝ) → ℝ) : ℝ :=
  sSup {a | ∃ ε > 0, ∀ ψ, S.IsState ψ → S.energy ψ ≤ S.groundEnergy + ε → a ≤ A ψ}

noncomputable def nuclei : List (ℝ × Space) :=
  [(4, !₂[-3.311, 0.528, 0]), (6, !₂[-0.418, -1.032, 0]), (7, !₂[1.985, 0.559, 0]),
   (1, !₂[-5.428, 1.818, 0]), (1, !₂[-0.261, -2.276, -1.656]), (1, !₂[-0.261, -2.276, 1.656]),
   (1, !₂[2.105, 1.716, 1.558]), (1, !₂[3.597, -0.533, 0]), (1, !₂[2.105, 1.716, -1.558])]

noncomputable def quantity : ℝ :=
  (molecule 22 11 nuclei).groundEnergy

def Claim (bound : ℝ) : Prop :=
  bound ≤ quantity
```

## Numerical facts

These assertions were checked in ball arithmetic. The proof assumes them, as the proposition `Facts` about exact real numbers, with their definitions in the namespace `Numerics`. A body of `...` stands for an array in the certificate.

```python
# Left out here: 63 repetitive lines, which define qm_gauss_derivative, qm_gauss_coefficient, qm_boys_down, qm_hermite_coulomb, qm_expansion, qm_product, qm_overlap, qm_slopes, qm_triple.

def nZ(a: Nat) -> Real:
    return real(4) if a == 0 else real(6) if a == 1 else real(7) if a == 2 else real(1) if a == 3 else real(1) if a == 4 else real(1) if a == 5 else real(1) if a == 6 else real(1) if a == 7 else real(1) if a == 8 else real(0)
def nX(a: Nat, k: Nat) -> Real:
    return (real(-3.311) if k == 0 else real(0.528) if k == 1 else real(0)) if a == 0 else (real(-0.418) if k == 0 else real(-1.032) if k == 1 else real(0)) if a == 1 else (real(1.985) if k == 0 else real(0.559) if k == 1 else real(0)) if a == 2 else (real(-5.428) if k == 0 else real(1.818) if k == 1 else real(0)) if a == 3 else (real(-0.261) if k == 0 else real(-2.276) if k == 1 else real(-1.656)) if a == 4 else (real(-0.261) if k == 0 else real(-2.276) if k == 1 else real(1.656)) if a == 5 else (real(2.105) if k == 0 else real(1.716) if k == 1 else real(1.558)) if a == 6 else (real(3.597) if k == 0 else real(-0.533) if k == 1 else real(0)) if a == 7 else (real(2.105) if k == 0 else real(1.716) if k == 1 else real(-1.558)) if a == 8 else real(0)

def lP(a: Nat, k: Nat) -> Real: ...
def lQ(a: Nat, k: Nat) -> Real: ...
def sh(a: Nat) -> Nat: ...
def lev(a: Nat, n: Nat) -> Real:
    return -(lP(a,5)/(real(n)+1))**2/2
occ = sum(lev(a,sh(a))-lev(a,j+l) for a in range(10) for l in range(sh(a)) for k in range(2*l+1) for j in range(sh(a)-l))
assert all(0<lP(a,5) and 0<=lP(a,6)+lev(a,sh(a)) for a in range(10))

@table(16384)
def knot(i: Nat) -> Real:
    return real(i)/4096
@table(16384)
def etab(i: Nat) -> Real:
    return erf(knot(i))
def look(n: Nat, i: Nat, t: Real) -> Real:
    return etab(i) if n==0 else look(n-1,i+2**(n-1) if knot(i+2**(n-1))<t else i,t)
mo = lP(10,0)
def ds(x: Real, y: Real, z: Real) -> Real:
    return sqrt(x**2+y**2+z**2)
def term(a: Nat, p: Real, l: Real, u: Real) -> Real:
    t = nZ(a)-p*lP(a,5)
    return max(t/max(l,0.0000001),t/u)+p*lP(a,6)
def cell(x: Real, y: Real, z: Real, h: Real) -> Nat:
    d = 1.7321*h
    @table(10)
    def r(a: Nat) -> Real:
        return ds(x-nX(a,0),y-nX(a,1),z-nX(a,2))
    @table(10)
    def c(a: Nat) -> Real:
        return ds(x-lP(a,0),y-lP(a,1),z-lP(a,2))
    @table(10)
    def gl(a: Nat) -> Real:
        return exp(2*(lP(a,4)-lP(a,3)*(c(a)+d)**2))
    @table(10)
    def gu(a: Nat) -> Real:
        return exp(2*(lP(a,4)-lP(a,3)*max(c(a)-d,0)**2))
    tl = sum(gl(a) for a in range(10))
    tu = sum(gu(a) for a in range(10))
    @table(10)
    def pu(a: Nat) -> Real:
        return gu(a)/(gu(a)+(tl-gl(a)))
    def im(k: Nat, t: Real) -> Real:
        m = sum(gl(a)*lP(a,3)*(t-lP(a,k)) for a in range(10))*2/tl
        return sum(pu(a)*(abs(2*lP(a,3)*(t-lP(a,k))-m)+2*lP(a,3)*h)**2 for a in range(10))
    w = 0.0000001+(1/(0.00001+sum(lP(a,7)*exp(-lP(a,8)*r(a)) for a in range(10))))**2
    def cl(a: Nat) -> Real:
        s = ds(x-lQ(a,0),y-lQ(a,1),z-lQ(a,2))+d
        return lQ(a,3)*(look(14,0,1/sqrt(w+lQ(a,4))*s)/s)
    def pl(a: Nat) -> Real:
        return gl(a)/(gl(a)+(tu-gu(a)))
    bad = sum((0 if 0.0000001<r(a)-d or nZ(a)<pl(a)*lP(a,5) else 1) for a in range(10))
    return 0 if bad==0 and sum(max(term(a,pl(a),r(a)-d,r(a)+d),term(a,pu(a),r(a)-d,r(a)+d)) for a in range(10))+(im(0,x)+im(1,y)+im(2,z))/2+1/sqrt(2*pi*w)-mo<sum(cl(a) for a in range(32)) else 1
def tree(n: Nat, x: Real, y: Real, z: Real, h: Real) -> Nat:
    return 1 if n==0 else 0 if cell(x,y,z,h)==0 else sum(tree(n-1,x+(real(i)-0.5)*h,y+(real(j)-0.5)*h,z+(real(k)-0.5)*h,h/2) for i in range(2) for j in range(2) for k in range(2))
assert all(0<=lP(a,3) for a in range(10))
assert all(0<=lQ(a,3) and 0<lQ(a,4) for a in range(32))
assert all(ds(nX(a,0),nX(a,1),nX(a,2))<=20 and 0<=nZ(a) and 0<=lP(a,5) for a in range(10))
assert all(ds(lP(a,0),lP(a,1),lP(a,2))<=20 for a in range(10))
assert lP(9,3)==0 and lP(9,4)==0
assert sum(nZ(a)/60 for a in range(10))+lP(9,6)+sum(exp(2*lP(a,4)-lP(a,3)*3600)*(abs(lP(a,6)-lP(9,6))+2*lP(a,3)) for a in range(10))+1/sqrt(2*pi*1000000)<mo
assert all(tree(22,2*real(i)-79,2*real(j)-79,2*real(k)-79,1)==0 for i in range(80) for j in range(80) for k in range(80))

def bs(i: Nat, k: Nat) -> Real: ...
def co(i: Nat, k: Nat) -> Real: ...
def nbas() -> Nat: ...
nb = nbas()
def ov(p: Nat, q: Nat, k: Nat) -> Real:
    return qm_overlap(bs(p,0),bs(p,k),0,bs(q,0),bs(q,k),0)
def sl(p: Nat, q: Nat, k: Nat) -> Real:
    return qm_slopes(bs(p,0),bs(p,k),0,bs(q,0),bs(q,k),0)
@table(nb,nb,4)
def pr(p: Nat, q: Nat, k: Nat) -> Real:
    return qm_product(bs(p,0),bs(p,k),0,bs(q,0),bs(q,k),0,0)
@table(nb,nb,4)
def pc(p: Nat, q: Nat, k: Nat) -> Real:
    return (bs(p,0)*bs(p,k)+bs(q,0)*bs(q,k))/(bs(p,0)+bs(q,0))
@table(nb,nb)
def uS(p: Nat, q: Nat) -> Real:
    return ov(p,q,1)*ov(p,q,2)*ov(p,q,3)
def uV(p: Nat, q: Nat, a: Nat) -> Real:
    e = bs(p,0)+bs(q,0)
    return 2*pi/e*(pr(p,q,1)*(pr(p,q,2)*(pr(p,q,3)*boys(0,e*((pc(p,q,1)-nX(a,0))**2+(pc(p,q,2)-nX(a,1))**2+(pc(p,q,3)-nX(a,2))**2)))))
def uH(p: Nat, q: Nat) -> Real:
    return (sl(p,q,1)*ov(p,q,2)*ov(p,q,3)+ov(p,q,1)*sl(p,q,2)*ov(p,q,3)+ov(p,q,1)*ov(p,q,2)*sl(p,q,3))/2-sum(nZ(a)*uV(p,q,a) for a in range(9))
def uG(p: Nat, q: Nat, r: Nat, s: Nat) -> Real:
    e = bs(p,0)+bs(q,0)
    f = bs(r,0)+bs(s,0)
    return 2*pi**2*sqrt(pi/(e+f))/(e*f)*(pr(p,q,1)*(pr(p,q,2)*(pr(p,q,3)*(pr(r,s,1)*(pr(r,s,2)*(pr(r,s,3)*boys(0,e*f/(e+f)*((pc(p,q,1)-pc(r,s,1))**2+(pc(p,q,2)-pc(r,s,2))**2+(pc(p,q,3)-pc(r,s,3))**2))))))))
@table(11,11)
def uW(i: Nat, j: Nat) -> Real:
    return sum(co(j,p)*sum(uS(p,q)*co(i,q) for q in range(nb)) for p in range(nb))-sum(uW(k,j)*uW(k,i)/uW(k,k) for k in range(i))
@table(11,nb)
def uU(i: Nat, p: Nat) -> Real:
    return (co(i,p)-sum(uW(k,i)/sqrt(uW(k,k))*uU(k,p) for k in range(i)))/sqrt(uW(i,i))
@table(nb,nb)
def uP(p: Nat, q: Nat) -> Real:
    return sum(uU(i,p)*uU(i,q) for i in range(11))
enn = sum(nZ(a)*nZ(b)/sqrt(sum((nX(a,k)-nX(b,k))**2 for k in range(3))) for a in range(9) for b in range(a))
def uK(p: Nat, q: Nat, r: Nat, s: Nat) -> Real:
    return (uP(p,q)+uP(p,q))*(uP(r,s)+uP(r,s))-uP(p,s)*uP(q,r)-uP(p,s)*uP(q,r)
def wt(p: Nat, q: Nat) -> Real:
    return 1 if q<p else 0.5
eup = enn+sum((uP(p,q)+uP(p,q))*uH(p,q) for p in range(nb) for q in range(nb))+sum(wt(p,q)*wt(r,s)*(uK(p,q,r,s)+uK(q,p,r,s)+uK(p,q,s,r)+uK(q,p,s,r))*uG(p,q,r,s) for p in range(nb) for q in range(p+1) for r in range(nb) for s in range(r+1))/2
assert all(0<bs(p,0) for p in range(nb))
assert all(0<uW(i,i) for i in range(11))

def sc(m: Real, r: Real) -> Real:
    return 2*m/sqrt(pi)*boys(0,m**2*r**2)
eself = sum(lQ(a,3)*sc(1/sqrt(lQ(a,4)+lQ(b,4)),ds(lQ(a,0)-lQ(b,0),lQ(a,1)-lQ(b,1),lQ(a,2)-lQ(b,2)))*lQ(b,3) for a in range(32) for b in range(32))/2
assert -173.3015<show(enn-eself-22*mo-2*occ)
assert show(eup)< -110.1941
```

The certificate's arrays, by value or by size: bs: 111 × 4; co: 11 × 111; nbas = 111; lP: 11 × 9; lQ: 32 × 5; sh = [1, 1, 1, 0, 0, 0, 0, 0, 0, 0].

The calls to `show` printed:

```text
[-173.3013658417932435773512 +/- 2.92e-15]
[-110.1949054381482445350016 +/- 1.93e-9]
```

## Proof

Comments that start with `-->` or `/->` are Lean's own output: what is new in the first goal and its hypotheses before the next tactic, apart from very long entries. In them, … is a subterm that hasn't changed since that goal or hypothesis was last shown.

```lean
-- Left out here: 1283 repetitive declarations (Config, unit, unitOf, …, Facts).
section
open QM Numerics Finset
noncomputable section
def ss (a : ℕ) (x : Space) := lP a 4-lP a 3*‖x-pt (lP a)‖^2
def SS (x : Space) := ∑ a ∈ range 10, Real.exp (2*ss a x)
lemma SSp (x) : 0<SS x := sum_pos (fun _ _=>Real.exp_pos _) (by simp)
def ch (a : ℕ) (x : Space) := Real.exp (ss a x-Real.log (SS x)/2)
@[fun_prop] lemma ssc (a) : ContDiff ℝ (⊤:ℕ∞) (ss a) :=
  contDiff_const.sub (contDiff_const.mul ((contDiff_id.sub contDiff_const).norm_sq ℝ))
lemma chc (a) : ContDiff ℝ (⊤:ℕ∞) (ch a) :=
  ((ssc a).sub ((ContDiff.log (by unfold SS; fun_prop) fun x=>(SSp x).ne').div_const 2)).exp
lemma ch2 (a x) : ch a x^2=Real.exp (2*ss a x)/SS x := by
  rw [←Real.exp_log (SSp x),←Real.exp_sub,ch,sq,←Real.exp_add]; congr 1; /-> ⊢ ss a x - Real.log (SS x) / 2 + (ss a x - Real.log (SS x) / 2) = 2 * ss a x - Real.log (SS x) -/ ring
lemma ch1 (x) : ∑ a ∈ range 10,ch a x^2=1 := by
  simp only [ch2,←sum_div]; /-> ⊢ (∑ i ∈ range 10, Real.exp (2 * ss i x)) / SS x = 1 -/ exact div_self (SSp x).ne'
lemma chle {a} (h : a∈range 10) (x) : ch a x^2≤1 :=
  ch1 x ▸ single_le_sum (f:=fun a=>ch a x^2) (fun _ _=>sq_nonneg _) h
def vv (a : ℕ) (k : Fin 3) (x : Space) := 2*lP a 3*(x k-pt (lP a) k)
def mm (k : Fin 3) (x : Space) := ∑ a ∈ range 10,ch a x^2*vv a k x
lemma chd (a k x) : pd (unit k) (ch a) x=ch a x*(mm k x-vv a k x) := by
  have d (a) : HasDerivAt (fun t:ℝ=>ss a (x+t•unit k)) (-vv a k x) 0 := by
    refine ((((((hasDerivAt_id (0:ℝ)).smul_const (unit k)).const_add x).sub_const (pt (lP a))).norm_sq.const_mul (lP a 3)).const_sub (lP a 4)).congr_deriv ?_
    --> ⊢ -(lP a 3 * (2 * inner ℝ (x + id 0 • unit k - pt (lP a)) (1 • unit k))) = -vv a k x
    simp [vv,unit,EuclideanSpace.inner_single_right]; /-> ⊢ lP a 3 * (2 * (x.ofLp k - (pt (lP a)).ofLp k)) = 2 * lP a 3 * (x.ofLp k - (pt (lP a)).ofLp k) -/ ring
  apply pd_of_line ((chc a).differentiable (by simp) x)
  --> ⊢ HasDerivAt (fun t => ch a (x + t • unit k)) (ch a x * (mm k x - vv a k x)) 0
  have e : HasDerivAt (fun t:ℝ=>SS (x+t•unit k)) _ 0 := HasDerivAt.fun_sum (u:=range 10) fun a _=>((d a).const_mul 2).exp
  --> e : HasDerivAt (fun t => SS (x + t • unit k)) (∑ i ∈ range 10, Real.exp (2 * ss i (x + 0 • unit k)) * (2 * -vv i k x)) 0
  refine ((d a).fun_sub ((e.log (SSp _).ne').div_const 2)).exp.congr_deriv ?_
  --> ⊢ Real.exp (ss a (x + 0 • unit k) - Real.log (SS (x + 0 • unit k)) / 2) * (-vv a k x - (∑ i ∈ range 10, Real.exp (2 * ss i (x + 0 • unit k)) * (2 * -vv i k x)) / SS (x + 0 • unit k) / 2) = ch a x * (mm k x - vv a k x)
  simp only [zero_smul,add_zero]
  --> ⊢ Real.exp (ss a x - Real.log (SS x) / 2) * (-vv a k x - (∑ x_1 ∈ range 10, Real.exp (2 * ss x_1 x) * (2 * -vv x_1 k x)) / SS x / 2) = ch a x * (mm k x - vv a k x)
  refine congrArg (ch a x*·) ?_
  --> ⊢ -vv a k x - (∑ x_1 ∈ range 10, Real.exp (2 * ss x_1 x) * (2 * -vv x_1 k x)) / SS x / 2 = mm k x - vv a k x
  rw [neg_sub_comm]; congr 1
  --> ⊢ -((∑ x_1 ∈ range 10, Real.exp (2 * ss x_1 x) * (2 * -vv x_1 k x)) / SS x / 2) = mm k x
  simp only [mm,ch2,sum_div,←sum_neg_distrib]
  --> ⊢ ∑ x_1 ∈ range 10, -(… / SS x / 2) = ∑ x_1 ∈ range 10, Real.exp (2 * ss x_1 x) / SS x * vv x_1 k x
  exact sum_congr rfl fun _ _=>by ring
def II (k : Fin 3) (x : Space) (m : ℝ) := ∑ a ∈ range 10,ch a x^2*(vv a k x-m)^2
lemma IIle (k x m) : II k x (mm k x)≤II k x m := by
  have e (m) : II k x m=II k x 0-2*m*mm k x+m^2*∑ a ∈ range 10,ch a x^2 := by
    simp only [II,mm,mul_sum,←sum_sub_distrib,←sum_add_distrib]
    --> ⊢ ∑ a ∈ range 10, ch a x ^ 2 * (vv a k x - m) ^ 2 = ∑ x_1 ∈ range 10, (ch x_1 x ^ 2 * (vv x_1 k x - 0) ^ 2 - 2 * m * (ch x_1 x ^ 2 * vv x_1 k x) + m ^ 2 * ch x_1 x ^ 2)
    exact sum_congr rfl fun _ _=>by ring
  rw [e m,e (mm k x),ch1]; /-> ⊢ II k x 0 - 2 * mm k x * mm k x + mm k x ^ 2 * 1 ≤ II k x 0 - 2 * m * mm k x + m ^ 2 * 1 -/ nlinarith [sq_nonneg (m-mm k x)]
def VV (x : Space) := ∑ a ∈ range 10,ch a x^2*(lP a 6-lP a 5/‖x-pt (nX a)‖)+(∑ k,II k x (mm k x))/2
@[fun_prop] lemma chs (a : Fin 10) : Slow (ch a) := by
  refine ⟨(chc a).continuous.measurable,1,0,fun x=>?_⟩
  --> x : Space  ⊢ |ch (↑a) x| ≤ 1 * (1 + ‖x‖) ^ 0
  simpa using chle (mem_range.2 a.2) x
@[fun_prop] lemma VVw : Weight VV := by
  have H (c : Fin 10→Space→ℝ) (h : ∀ a,Slow (c a)) : Weight fun x=>∑ a,c a x^2*(lP a 6-lP a 5/‖x-pt (nX a)‖)+(∑ k,∑ a,c a x^2*(vv a k x-∑ b,c b x^2*vv b k x)^2)/2 := by
    unfold vv; /-> ⊢ Weight fun x => … + (∑ k, ∑ a, c a x ^ 2 * (2 * lP (↑a) 3 * (x.ofLp k - (pt (lP ↑a)).ofLp k) - ∑ b, c b x ^ 2 * (2 * lP (↑b) 3 * (x.ofLp k - (pt (lP ↑b)).ofLp k))) ^ 2) / 2 -/ fun_prop
  unfold VV II mm
  --> ⊢ Weight fun x => ∑ a ∈ range 10, ch a x ^ 2 * (lP a 6 - lP a 5 / ‖x - pt (nX a)‖) + (∑ k, ∑ a ∈ range 10, ch a x ^ 2 * (vv a k x - ∑ a ∈ range 10, ch a x ^ 2 * vv a k x) ^ 2) / 2
  simp only [Finset.sum_range]; /-> ⊢ Weight fun x => ∑ i, ch (↑i) x ^ 2 * (lP (↑i) 6 - lP (↑i) 5 / ‖x - pt (nX ↑i)‖) + (∑ x_1, ∑ i, ch (↑i) x ^ 2 * (vv (↑i) x_1 x - ∑ i, ch (↑i) x ^ 2 * vv (↑i) x_1 x) ^ 2) / 2 -/ exact H _ chs
lemma cht {u} (h : Test u) (a) : Test fun x=>ch a x*u x := ⟨(chc a).mul h.1,h.2.mul_left⟩
lemma loc {u} (h : Test u) : form₁ VV u u=∑ a ∈ range 10,(form₁ (fun x=> -lP a 5/‖x-pt (nX a)‖) (fun x=>ch a x*u x) (fun x=>ch a x*u x)+lP a 6*∫ x,(ch a x*u x)^2) := by
  have H (f : ℕ→Space→ℝ) (hf : ∀ a,Trial (f a)) : ∑ a ∈ range 10,(form₁ (fun x=> -lP a 5/‖x-pt (nX a)‖) (f a) (f a)+lP a 6*∫ x,f a x^2)=∫ x,∑ a ∈ range 10,((∑ k,pd (unit k) (f a) x*pd (unit k) (f a) x/2+ -lP a 5/‖x-pt (nX a)‖*(f a x*f a x))+lP a 6*f a x^2) := by
    rw [integral_finsetSum _ (fun a _=>by have := hf a; /-> a : ℕ;  x✝ : a ∈ range 10;  this : Trial (f a)  ⊢ Integrable (fun x => … + lP a 6 * f a x ^ 2) volume -/ fun_prop)]
    --> ⊢ … = ∑ i ∈ range 10, ∫ (a : Space), ∑ k, pd (unit k) (f i) a * pd (unit k) (f i) a / 2 + -lP i 5 / ‖a - pt (nX i)‖ * (f i a * f i a) + lP i 6 * f i a ^ 2
    refine sum_congr rfl fun a _=>?_
    --> a : ℕ;  x✝ : a ∈ range 10
    --> ⊢ … + lP a 6 * ∫ (x : Space), f a x ^ 2 = ∫ (a_1 : Space), ∑ k, pd (unit k) (f a) a_1 * pd (unit k) (f a) a_1 / 2 + -lP a 5 / ‖a_1 - pt (nX a)‖ * (f a a_1 * f a a_1) + lP a 6 * f a a_1 ^ 2
    have := hf a
    --> this : Trial (f a)
    rw [integral_add (by fun_prop) (by fun_prop),integral_const_mul]; /-> ⊢ … = (∫ (a_1 : Space), …) + lP a 6 * ∫ (a_1 : Space), f a a_1 ^ 2 -/ rfl
  rw [H _ fun a=>(cht h a).trial,form₁]
  --> ⊢ ∫ (x : Space), ∑ k, pd (unit k) u x * pd (unit k) u x / 2 + VV x * (u x * u x) = ∫ (x : Space), ∑ a ∈ range 10, (∑ k, pd (unit k) (fun x => ch a x * u x) x * pd (unit k) (fun x => ch a x * u x) x / 2 + -lP a 5 / ‖x - pt (nX a)‖ * (ch a x * u x * (ch a x * u x)) + lP a 6 * (ch a x * u x) ^ 2)
  congr 1; funext x
  --> x : Space
  --> ⊢ ∑ k, pd (unit k) u x * pd (unit k) u x / 2 + VV x * (u x * u x) = ∑ a ∈ range 10, (∑ k, pd (unit k) (fun x => ch a x * u x) x * pd (unit k) (fun x => ch a x * u x) x / 2 + -lP a 5 / ‖x - pt (nX a)‖ * (ch a x * u x * (ch a x * u x)) + lP a 6 * (ch a x * u x) ^ 2)
  have e (k) := ims (range 10) (fun a _=>(chc a).differentiable (by simp) x) ch1 (h.1.differentiable (by simp) x) (unit k)
  --> e : ∀ (k : Fin 3), ∑ a ∈ range 10, pd (unit k) (fun y => ch a y * u y) x ^ 2 = pd (unit k) u x ^ 2 + (∑ a ∈ range 10, pd (unit k) (ch a) x ^ 2) * u x ^ 2
  simp only [chd,VV,II,Fin.sum_univ_three,sum_range_succ,sum_range_zero] at e ⊢
  linear_combination -(e 0+e 1+e 2)/2
lemma fill (h : L.Facts) {ψ : Config 22→ℝ} (t : Test ψ) (p : Pauli 11 ψ) (s) :
    -occ*(∫ x,ψ x^2)≤∑ i with spin 11 i=s,((∫ x,gradSqOf i ψ x)/2+∫ x,VV (x i)*ψ x^2) := by
  have z {a} (ha : a∈range 10) := h.1 a (mem_range.1 ha)
  --> z : ∀ {a : ℕ}, a ∈ range 10 → 0 < lP a 5 ∧ 0 ≤ lP a 6 + lev a (sh a)
  have r {a q} (ha : a∈range 10) (hq : q∈hydrogenShells (sh a)) : Rapid fun x=>hydrogenState (lP a 5) q (x-pt (nX a)) := by
    have := trial_hydrogenState (z ha).1 hq
    --> this : Trial (hydrogenState (lP a 5) q)
    apply Trial.rapid; /-> ⊢ Trial fun x => hydrogenState (lP a 5) q (x - pt (nX a)) -/ fun_prop
  have mu {f g : Space→ℝ} (a : Slow f) (b : Rapid g) : Rapid fun x=>f x*g x := by fun_prop
  have sq {g : Space→ℝ} (b : Rapid g) : Integrable fun x=>g x^2 := by fun_prop
  have w {a q} (ha : a∈range 10) (hq : q∈hydrogenShells (sh a)) : 0≤lev a (sh a)-lev a (q.2.2+q.1) := by
    have := (z ha).1
    --> this : 0 < lP a 5
    have := (mem_filter.1 hq).2.2.le
    --> this : q.2.2 + q.1 ≤ sh a
    rw [sub_nonneg]; unfold lev; /-> ⊢ -(lP a 5 / (↑(q.2.2 + q.1) + 1)) ^ 2 / 2 ≤ -(lP a 5 / (↑(sh a) + 1)) ^ 2 / 2 -/ gcongr
  refine le_trans ?_ (filling_squares (e:=0) (t:=(range 10).sigma fun a=>hydrogenShells (sh a))
    (w:=fun b=>lev b.1 (sh b.1)-lev b.1 (b.2.2.2+b.2.1)) (f:=fun b x=>ch b.1 x*hydrogenState (lP b.1 5) b.2 (x-pt (nX b.1))) s (by norm_num) p t VVw ?_ ?_ ?_)
  --> ⊢ -occ * ∫ (x : Config 22), ψ x ^ 2 ≤ (↑(spinCount 22 11 s) * 0 - ∑ a ∈ (range 10).sigma fun a => hydrogenShells (sh a), (lev a.fst (sh a.fst) - lev a.fst (a.snd.2.2 + a.snd.1)) * ∫ (y : Space), (ch a.fst y * hydrogenState (lP a.fst 5) a.snd (y - pt (nX a.fst))) ^ 2) * ∫ (x : Config 22), ψ x ^ 2
  · refine mul_le_mul_of_nonneg_right ?_ (by positivity)
    --> ⊢ -occ ≤ ↑(spinCount 22 11 s) * 0 - …
    rw [mul_zero,zero_sub,neg_le_neg_iff,sum_sigma,occ]
    --> ⊢ ∑ a ∈ range 10, ∑ s ∈ hydrogenShells (sh a), (lev ⟨a, s⟩.fst (sh ⟨a, s⟩.fst) - lev ⟨a, s⟩.fst (⟨a, s⟩.snd.2.2 + ⟨a, s⟩.snd.1)) * ∫ (y : Space), (ch ⟨a, s⟩.fst y * hydrogenState (lP ⟨a, s⟩.fst 5) ⟨a, s⟩.snd (y - pt (nX ⟨a, s⟩.fst))) ^ 2 ≤ ∑ a ∈ range 10, ∑ l ∈ range (sh a), ∑ k ∈ range (2 * l + 1), ∑ j ∈ range (sh a - l), (lev a (sh a) - lev a (j + l))
    refine sum_le_sum fun a ha=>le_trans (sum_le_sum fun q hq=>?_) (sum_hydrogenShells (sh a) fun q=>lev a (sh a)-lev a (q.2.2+q.1)).le
    --> a : ℕ;  ha : a ∈ range 10;  q : ℕ × ℤ × ℕ;  hq : q ∈ hydrogenShells (sh a)
    --> ⊢ (lev ⟨a, q⟩.fst (sh ⟨a, q⟩.fst) - lev ⟨a, q⟩.fst (⟨a, q⟩.snd.2.2 + ⟨a, q⟩.snd.1)) * ∫ (y : Space), (ch ⟨a, q⟩.fst y * hydrogenState (lP ⟨a, q⟩.fst 5) ⟨a, q⟩.snd (y - pt (nX ⟨a, q⟩.fst))) ^ 2 ≤ lev a (sh a) - lev a (q.2.2 + q.1)
    refine mul_le_of_le_one_right (w ha hq) ((integral_mono_of_nonneg (.of_forall fun _=>sq_nonneg _) (sq (r ha hq)) (.of_forall fun x=>?_)).trans ?_)
    --> x : Space
    --> ⊢ (ch ⟨a, q⟩.fst x * hydrogenState (lP ⟨a, q⟩.fst 5) ⟨a, q⟩.snd (x - pt (nX ⟨a, q⟩.fst))) ^ 2 ≤ (fun x => hydrogenState (lP a 5) q (x - pt (nX a)) ^ 2) x
    · simp only [mul_pow]; /-> ⊢ ch a x ^ 2 * hydrogenState (lP a 5) q (x - pt (nX a)) ^ 2 ≤ hydrogenState (lP a 5) q (x - pt (nX a)) ^ 2 -/ exact mul_le_of_le_one_left (sq_nonneg _) (chle ha x)
    --> ⊢ ∫ (a_1 : Space), hydrogenState (lP a 5) q (a_1 - pt (nX a)) ^ 2 ≤ 1
    · rw [integral_sub_right_eq_self (fun x=>hydrogenState (lP a 5) q x^2)]
      --> ⊢ ∫ (x : Space), hydrogenState (lP a 5) q x ^ 2 ∂volume ≤ 1
      simp [pow_two,hydrogenState_orthonormal (z ha).1 hq hq]
  --> ⊢ ∀ a ∈ (range 10).sigma fun a => hydrogenShells (sh a), Rapid fun x => ch a.fst x * hydrogenState (lP a.fst 5) a.snd (x - pt (nX a.fst))
  · intro b hb; rw [mem_sigma] at hb; /-> b : (_ : ℕ) × ℕ × ℤ × ℕ;  hb : b.fst ∈ range 10 ∧ b.snd ∈ hydrogenShells (sh b.fst)  ⊢ Rapid fun x => ch b.fst x * hydrogenState (lP b.fst 5) b.snd (x - pt (nX b.fst)) -/ exact mu (chs ⟨b.1,mem_range.1 hb.1⟩) (r hb.1 hb.2)
  --> ⊢ ∀ a ∈ (range 10).sigma fun a => hydrogenShells (sh a), 0 ≤ lev a.fst (sh a.fst) - lev a.fst (a.snd.2.2 + a.snd.1)
  · intro b hb; rw [mem_sigma] at hb; /-> b : (_ : ℕ) × ℕ × ℤ × ℕ;  hb : b.fst ∈ range 10 ∧ b.snd ∈ hydrogenShells (sh b.fst)  ⊢ 0 ≤ lev b.fst (sh b.fst) - lev b.fst (b.snd.2.2 + b.snd.1) -/ exact w hb.1 hb.2
  --> ⊢ ∀ (u : Space → ℝ), Test u → 0 * ∫ (y : Space), u y ^ 2 ≤ form₁ VV u u + ∑ a ∈ (range 10).sigma fun a => hydrogenShells (sh a), (lev a.fst (sh a.fst) - lev a.fst (a.snd.2.2 + a.snd.1)) * (∫ (y : Space), ch a.fst y * hydrogenState (lP a.fst 5) a.snd (y - pt (nX a.fst)) * u y) ^ 2
  · intro u hu
    --> u : Space → ℝ;  hu : Test u
    rw [zero_mul,loc hu,sum_sigma,←sum_add_distrib]
    --> ⊢ 0 ≤ ∑ x ∈ range 10, (((form₁ (fun x_1 => -lP x 5 / ‖x_1 - pt (nX x)‖) (fun x_1 => ch x x_1 * u x_1) fun x_1 => ch x x_1 * u x_1) + lP x 6 * ∫ (x_1 : Space), (ch x x_1 * u x_1) ^ 2) + ∑ s ∈ hydrogenShells (sh x), (lev ⟨x, s⟩.fst (sh ⟨x, s⟩.fst) - lev ⟨x, s⟩.fst (⟨x, s⟩.snd.2.2 + ⟨x, s⟩.snd.1)) * (∫ (y : Space), ch ⟨x, s⟩.fst y * hydrogenState (lP ⟨x, s⟩.fst 5) ⟨x, s⟩.snd (y - pt (nX ⟨x, s⟩.fst)) * u y) ^ 2)
    refine sum_nonneg fun a ha=>?_
    --> a : ℕ;  ha : a ∈ range 10
    --> ⊢ 0 ≤ ((form₁ (fun x => -lP a 5 / ‖x - pt (nX a)‖) (fun x => ch a x * u x) fun x => ch a x * u x) + lP a 6 * ∫ (x : Space), (ch a x * u x) ^ 2) + ∑ s ∈ hydrogenShells (sh a), (lev ⟨a, s⟩.fst (sh ⟨a, s⟩.fst) - lev ⟨a, s⟩.fst (⟨a, s⟩.snd.2.2 + ⟨a, s⟩.snd.1)) * (∫ (y : Space), ch ⟨a, s⟩.fst y * hydrogenState (lP ⟨a, s⟩.fst 5) ⟨a, s⟩.snd (y - pt (nX ⟨a, s⟩.fst)) * u y) ^ 2
    have A := hydrogen_shells (z ha).1 (pt (nX a)) (sh a) (cht hu a)
    --> A : (bohrLevel (lP a 5) (sh a) * ∫ (x : Space), (ch a x * u x) ^ 2) - ∑ q ∈ hydrogenShells (sh a), (bohrLevel (lP a 5) (sh a) - bohrLevel (lP a 5) (q.2.2 + q.1)) * (∫ (x : Space), hydrogenState (lP a 5) q (x - pt (nX a)) * (ch a x * u x)) ^ 2 ≤ form₁ (fun x => -lP a 5 / ‖x - pt (nX a)‖) (fun x => ch a x * u x) fun x => ch a x * u x
    have B := mul_nonneg (z ha).2 (show 0≤∫ x,(ch a x*u x)^2 by positivity)
    --> B : 0 ≤ (lP a 6 + lev a (sh a)) * ∫ (x : Space), (ch a x * u x) ^ 2
    have e (n) : bohrLevel (lP a 5) n=lev a n := rfl
    have f (y x) : y*(ch a x*u x)=ch a x*y*u x := by ring
    simp only [e,f] at A ⊢
    --> A : (lev a (sh a) * ∫ (x : Space), (ch a x * u x) ^ 2) - ∑ x ∈ hydrogenShells (sh a), (lev a (sh a) - lev a (x.2.2 + x.1)) * (∫ (x_1 : Space), ch a x_1 * hydrogenState (lP a 5) x (x_1 - pt (nX a)) * u x_1) ^ 2 ≤ …
    --> ⊢ 0 ≤ … + ∑ x ∈ hydrogenShells (sh a), (lev a (sh a) - lev a (x.2.2 + x.1)) * (∫ (y : Space), ch a y * hydrogenState (lP a 5) x (y - pt (nX a)) * u y) ^ 2
    linarith
end
end

-- Module C
def C.Facts : Prop :=
  (∀ «a» : ℕ, «a» < (10 : ℕ) → ((0 : ℝ) ≤ (Numerics.«lP» «a» (3 : ℕ)))) ∧
  (∀ «a» : ℕ, «a» < (32 : ℕ) → (((0 : ℝ) ≤ (Numerics.«lQ» «a» (3 : ℕ))) ∧ ((0 : ℝ) < (Numerics.«lQ» «a» (4 : ℕ))))) ∧
  (∀ «a» : ℕ, «a» < (10 : ℕ) → (((Numerics.«ds» (Numerics.«nX» «a» (0 : ℕ)) … (the rest restates the numerics in Lean)
section
open QM Numerics Finset
noncomputable section
def Good (x : Space) := (∀ a,x≠pt (nX a)) → ∃ w>0, VV x+∑ a∈range 10,nZ a/‖x-pt (nX a)‖+1/√(2*Real.pi*w)-mo ≤ ∑ a∈range 32,lQ a 3*softCoulomb (1/√(w+lQ a 4)) ‖x-pt (lQ a)‖
lemma nds (x : Space) : ‖x‖=ds (x 0) (x 1) (x 2) := by simp [EuclideanSpace.norm_eq,ds,Fin.sum_univ_three]
lemma ptk (f) (k : Fin 3) : pt f k=f k := by fin_cases k <;> rfl
lemma frac {f g : ℕ→ℝ} {a s t} (ha : a∈range 10) (h : ∀ a∈range 10,f a ≤ g a) (p : ∀ a,0<f a) (hs : 0<s) (st : s ≤ t) : s/(s+(∑ b∈range 10,g b-g a)) ≤ t/(t+(∑ b∈range 10,f b-f a)) := by
  rw [←sum_erase_eq_sub ha,←sum_erase_eq_sub ha]
  --> ⊢ s / (s + ∑ x ∈ (range 10).erase a, g x) ≤ t / (t + ∑ x ∈ (range 10).erase a, f x)
  have A := sum_le_sum (s:=(range 10).erase a) fun b hb=>h b (mem_of_mem_erase hb)
  --> A : ∑ i ∈ (range 10).erase a, f i ≤ ∑ i ∈ (range 10).erase a, g i
  have B := sum_nonneg (s:=(range 10).erase a) fun b _=>(p b).le
  --> B : 0 ≤ ∑ i ∈ (range 10).erase a, f i
  rw [div_le_div_iff₀ (by linarith) (by linarith)]; /-> ⊢ s * (t + ∑ x ∈ (range 10).erase a, f x) ≤ t * (s + ∑ x ∈ (range 10).erase a, g x) -/ nlinarith
lemma termle {a p q s l u r} (h : p ≤ s) (h' : s ≤ q) (r0 : 0<r) (hl : l ≤ r) (hu : r ≤ u) (z : 0 ≤ lP a 5) (b : 0.0000001<l ∨ nZ a<p*lP a 5) : s*(lP a 6-lP a 5/r)+nZ a/r ≤ max (term a p l u) (term a q l u) := by
  have A (t) (ht : p ≤ t) : t*(lP a 6-lP a 5/r)+nZ a/r ≤ term a t l u := by
    rw [show t*(lP a 6-lP a 5/r)+nZ a/r=(nZ a-t*lP a 5)/r+t*lP a 6 by ring]
    --> ⊢ (nZ a - t * lP a 5) / r + t * lP a 6 ≤ term a t l u
    refine add_le_add ?_ le_rfl
    --> ⊢ (nZ a - t * lP a 5) / r ≤ max ((nZ a - t * lP a 5) / max l 1e-7) ((nZ a - t * lP a 5) / u)
    rcases le_total 0 (nZ a-t*lP a 5) with c|c
    --> c : 0 ≤ nZ a - t * lP a 5
    · have := b.resolve_right (by nlinarith)
      --> this : 1e-7 < l
      exact le_max_of_le_left (div_le_div_of_nonneg_left c (by positivity) (max_le hl (by linarith)))
    --> c : nZ a - t * lP a 5 ≤ 0
    · apply le_max_of_le_right; rw [div_le_div_iff₀ r0 (by linarith)]; /-> ⊢ (nZ a - t * lP a 5) * u ≤ (nZ a - t * lP a 5) * r -/ nlinarith
  rcases le_total 0 (lP a 6-lP a 5/r) with c|c
  --> c : 0 ≤ lP a 6 - lP a 5 / r
  · apply le_max_of_le_right; /-> ⊢ s * (lP a 6 - lP a 5 / r) + nZ a / r ≤ term a q l u -/ nlinarith [A q (h.trans h')]
  --> c : lP a 6 - lP a 5 / r ≤ 0
  · apply le_max_of_le_left; /-> ⊢ s * (lP a 6 - lP a 5 / r) + nZ a / r ≤ term a p l u -/ nlinarith [A p le_rfl]
lemma lookle (n i t) (h : knot i ≤ t) : look n i t ≤ Numerics.erf t := by
  induction n generalizing i with
  --> ⊢ look 0 i t ≤ erf t
  | zero => rw [look]; /-> ⊢ (if 0 = 0 then etab i else look (0 - 1) (if knot (i + 2 ^ (0 - 1)) < t then i + 2 ^ (0 - 1) else i) t) ≤ erf t -/ simpa [etab,softCoulomb_eq_erf _ (one_ne_zero (α:=ℝ))] using softCoulomb_mono 1 h
  | succ n ih =>
    --> ih : ∀ (i : ℕ), knot i ≤ t → look n i t ≤ erf t  ⊢ look (n + 1) i t ≤ erf t
    rw [look]; simp only [Nat.add_one_ne_zero,↓reduceIte,Nat.add_sub_cancel]
    --> ⊢ look n (if knot (i + 2 ^ n) < t then i + 2 ^ n else i) t ≤ erf t
    apply ih; /-> ⊢ knot (if knot (i + 2 ^ n) < t then i + 2 ^ n else i) ≤ t -/ split_ifs <;> linarith
lemma softle {m r s : ℝ} (hm : 0 ≤ m) (hr : 0 ≤ r) (h : r ≤ s) (hs : 0<s) : look 14 0 (m*s)/s ≤ softCoulomb m r := by
  refine (div_le_div_of_nonneg_right (lookle 14 0 (m*s) (by simp only [knot,Nat.cast_zero,zero_div]; positivity)) hs.le).trans ?_
  --> ⊢ erf (m * s) / s ≤ softCoulomb m r
  rw [←softCoulomb_eq_erf _ hs.ne']; unfold softCoulomb
  --> ⊢ 2 / √Real.pi * ∫ (t : ℝ) in 0..m, Real.exp (-t ^ 2 * s ^ 2) ≤ 2 / √Real.pi * ∫ (t : ℝ) in 0..m, Real.exp (-t ^ 2 * r ^ 2)
  refine mul_le_mul_of_nonneg_left (intervalIntegral.integral_mono hm (Continuous.intervalIntegrable (by fun_prop) _ _) (Continuous.intervalIntegrable (by fun_prop) _ _) fun t=>?_) (by positivity)
  --> t : ℝ  ⊢ Real.exp (-t ^ 2 * s ^ 2) ≤ Real.exp (-t ^ 2 * r ^ 2)
  simp only [neg_mul]; /-> ⊢ Real.exp (-(t ^ 2 * s ^ 2)) ≤ Real.exp (-(t ^ 2 * r ^ 2)) -/ gcongr
lemma ifz {p : Prop} {_ : Decidable p} (h : (if p then 0 else 1)=0) : p := by by_contra n; simp [n] at h
set_option maxHeartbeats 2000000 in
lemma cellok (F : C.Facts) {x y z h : ℝ} {v : Space} (h0 : 0<h) (hx : |v 0-x| ≤ h) (hy : |v 1-y| ≤ h) (hz : |v 2-z| ≤ h) (H : cell x y z h=0) : Good v := by
  intro ne
  --> ne : ∀ (a : ℕ), v ≠ pt (nX a)
  --> ⊢ ∃ w > 0, VV v + ∑ a ∈ range 10, nZ a / ‖v - pt (nX a)‖ + 1 / √(2 * Real.pi * w) - mo ≤ ∑ a ∈ range 32, lQ a 3 * softCoulomb (1 / √(w + lQ a 4)) ‖v - pt (lQ a)‖
  unfold cell at H
  extract_lets -underBinder d r c gl gu tl tu pu im w cl pl bad at H
  --> d : ℝ;  r c gl gu : ℕ → ℝ;  tl tu : ℝ;  pu : ℕ → ℝ;  im : ℕ → ℝ → ℝ;  w : ℝ;  cl pl : ℕ → ℝ;  bad : ℕ
  --> H : (if bad = 0 ∧ ∑ a ∈ range 10, max (term a (pl a) (r a - d) (r a + d)) (term a (pu a) (r a - d) (r a + d)) + (im 0 x + im 1 y + im 2 z) / 2 + 1 / √(2 * Real.pi * w) - mo < ∑ a ∈ range 32, cl a then 0 else 1) = 0
  obtain ⟨B,H⟩ := ifz H
  --> B : bad = 0
  --> H : ∑ a ∈ range 10, max (term a (pl a) (r a - d) (r a + d)) (term a (pu a) (r a - d) (r a + d)) + (im 0 x + im 1 y + im 2 z) / 2 + 1 / √(2 * Real.pi * w) - mo < ∑ a ∈ range 32, cl a
  have D : ‖v-!₂[x,y,z]‖ ≤ d := by
    rw [nds]; refine Real.sqrt_le_iff.2 ⟨by positivity,?_⟩
    --> ⊢ (v - !₂[x, y, z]).ofLp 0 ^ 2 + (v - !₂[x, y, z]).ofLp 1 ^ 2 + (v - !₂[x, y, z]).ofLp 2 ^ 2 ≤ d ^ 2
    change (v 0-x)^2+(v 1-y)^2+(v 2-z)^2 ≤ (1.7321*h)^2
    have s {t : ℝ} (a : |t| ≤ h) := sq_le_sq' (abs_le.1 a).1 (abs_le.1 a).2
    --> s : ∀ {t : ℝ}, |t| ≤ h → t ^ 2 ≤ h ^ 2
    nlinarith only [s hx,s hy,s hz,sq_nonneg h]
  have R (f : ℕ→ℝ) : ds (x-f 0) (y-f 1) (z-f 2)-d ≤ ‖v-pt f‖ ∧ ‖v-pt f‖ ≤ ds (x-f 0) (y-f 1) (z-f 2)+d := by
    have e : ‖!₂[x,y,z]-pt f‖=ds (x-f 0) (y-f 1) (z-f 2) := nds _
    have := abs_norm_sub_norm_le (v-pt f) (!₂[x,y,z]-pt f)
    --> this : |‖v - pt f‖ - ‖!₂[x, y, z] - pt f‖| ≤ ‖v - pt f - (!₂[x, y, z] - pt f)‖
    rw [sub_sub_sub_cancel_right,e,abs_le] at this
    --> this : -‖v - !₂[x, y, z]‖ ≤ ‖v - pt f‖ - ds (x - f 0) (y - f 1) (z - f 2) ∧ ‖v - pt f‖ - ds (x - f 0) (y - f 1) (z - f 2) ≤ ‖v - !₂[x, y, z]‖
    constructor <;> linarith only [this.1,this.2,D]
  have al (a) (ha : a∈range 10) := F.1 a (mem_range.1 ha)
  --> al : ∀ a ∈ range 10, 0 ≤ lP a 3
  have gL (a) (ha : a∈range 10) : gl a ≤ Real.exp (2*ss a v) := by
    have := al a ha
    --> this : 0 ≤ lP a 3
    simp only [gl,ss]; gcongr; /-> ⊢ ‖v - pt (lP a)‖ ≤ c a + d -/ exact (R _).2
  have GU (a) (ha : a∈range 10) : Real.exp (2*ss a v) ≤ gu a := by
    have := al a ha
    --> this : 0 ≤ lP a 3
    simp only [gu,ss]; gcongr; /-> ⊢ max (c a - d) 0 ≤ ‖v - pt (lP a)‖ -/ exact max_le (R _).1 (norm_nonneg _)
  have PU (a) (ha : a∈range 10) : ch a v^2 ≤ pu a := by
    have := frac ha gL (fun _=>Real.exp_pos _) (Real.exp_pos _) (GU a ha)
    --> this : Real.exp (2 * ss a v) / (Real.exp (2 * ss a v) + (∑ b ∈ range 10, Real.exp (2 * ss b v) - Real.exp (2 * ss a v))) ≤ gu a / (gu a + (∑ b ∈ range 10, gl b - gl a))
    rw [add_sub_cancel] at this; rw [ch2]; /-> this : Real.exp (2 * ss a v) / ∑ b ∈ range 10, Real.exp (2 * ss b v) ≤ gu a / (gu a + (∑ b ∈ range 10, gl b - gl a))  ⊢ Real.exp (2 * ss a v) / SS v ≤ pu a -/ exact this
  have PL (a) (ha : a∈range 10) : pl a ≤ ch a v^2 := by
    have := frac ha GU (fun _=>Real.exp_pos _) (Real.exp_pos _) (gL a ha)
    --> this : Real.exp (2 * (lP a 4 - lP a 3 * (c a + d) ^ 2)) / (Real.exp (2 * (lP a 4 - lP a 3 * (c a + d) ^ 2)) + (∑ b ∈ range 10, gu b - gu a)) ≤ Real.exp (2 * ss a v) / (Real.exp (2 * ss a v) + (∑ b ∈ range 10, Real.exp (2 * ss b v) - Real.exp (2 * ss a v)))
    rw [add_sub_cancel] at this; rw [ch2]; /-> this : … ≤ Real.exp (2 * ss a v) / …  ⊢ pl a ≤ Real.exp (2 * ss a v) / SS v -/ exact this
  have I (k : Fin 3) (t) (ht : |v k-t| ≤ h) : II k v (mm k v) ≤ im k t := by
    have J (m) : II k v m ≤ ∑ a∈range 10,pu a*(|2*lP a 3*(t-lP a k)-m|+2*lP a 3*h)^2 := by
      refine sum_le_sum fun a ha=>mul_le_mul (PU a ha) ?_ (sq_nonneg _) ((sq_nonneg _).trans (PU a ha))
      --> a : ℕ;  ha : a ∈ range 10
      --> ⊢ (vv a k v - m) ^ 2 ≤ (|2 * lP a 3 * (t - lP a ↑k) - m| + 2 * lP a 3 * h) ^ 2
      rw [vv,ptk]; rw [abs_le] at ht
      --> ht : -h ≤ v.ofLp k - t ∧ v.ofLp k - t ≤ h
      --> ⊢ (2 * lP a 3 * (v.ofLp k - lP a ↑k) - m) ^ 2 ≤ (|2 * lP a 3 * (t - lP a ↑k) - m| + 2 * lP a 3 * h) ^ 2
      apply sq_le_sq' <;> nlinarith only [al a ha,ht.1,ht.2,le_abs_self (2*lP a 3*(t-lP a k)-m),neg_abs_le (2*lP a 3*(t-lP a k)-m)]
    exact (IIle k v _).trans (J _)
  have T := sum_le_sum fun a ha=>termle (a:=a) (l:=r a-d) (u:=r a+d) (PL a ha) (PU a ha) (norm_pos_iff.2 (sub_ne_zero.2 (ne a))) (R _).1 (R _).2 (F.2.2.1 a (mem_range.1 ha)).2.2 (ifz (sum_eq_zero_iff.1 B a ha))
  --> T : ∑ i ∈ range 10, (ch i v ^ 2 * (lP i 6 - lP i 5 / ‖v - pt (nX i)‖) + nZ i / ‖v - pt (nX i)‖) ≤ ∑ i ∈ range 10, max (term i (pl i) (r i - d) (r i + d)) (term i (pu i) (r i - d) (r i + d))
  refine ⟨w,by positivity,le_trans ?_ (H.le.trans (sum_le_sum fun a ha=>?_))⟩
  --> ⊢ … ≤ ∑ a ∈ range 10, max (term a (pl a) (r a - d) (r a + d)) (term a (pu a) (r a - d) (r a + d)) + (im 0 x + im 1 y + im 2 z) / 2 + 1 / √(2 * Real.pi * w) - mo
  · rw [sum_add_distrib] at T
    --> T : ∑ x ∈ range 10, ch x v ^ 2 * (lP x 6 - lP x 5 / ‖v - pt (nX x)‖) + ∑ x ∈ range 10, nZ x / ‖v - pt (nX x)‖ ≤ …
    rw [VV,Fin.sum_univ_three]
    --> ⊢ ∑ a ∈ range 10, ch a v ^ 2 * (lP a 6 - lP a 5 / ‖v - pt (nX a)‖) + (II 0 v (mm 0 v) + II 1 v (mm 1 v) + II 2 v (mm 2 v)) / 2 + … + 1 / √(2 * Real.pi * w) - mo ≤ …
    have a : _ ≤ im 0 x := I 0 x hx
    --> a : II 0 v (mm 0 v) ≤ im 0 x
    have b : _ ≤ im 1 y := I 1 y hy
    --> b : II 1 v (mm 1 v) ≤ im 1 y
    have c : _ ≤ im 2 z := I 2 z hz
    --> c : II 2 v (mm 2 v) ≤ im 2 z
    linarith only [T,a,b,c]
  --> a : ℕ;  ha : a ∈ range 32  ⊢ cl a ≤ lQ a 3 * softCoulomb (1 / √(w + lQ a 4)) ‖v - pt (lQ a)‖
  · exact mul_le_mul_of_nonneg_left (softle (by positivity) (norm_nonneg _) (R _).2 (by unfold ds; positivity)) (F.2.1 a (mem_range.1 ha)).1
lemma treeok (F : C.Facts) (n) {x y z h : ℝ} {v : Space} (h0 : 0<h) (hx : |v 0-x| ≤ h) (hy : |v 1-y| ≤ h) (hz : |v 2-z| ≤ h) (H : tree n x y z h=0) : Good v := by
  induction n generalizing x y z h with
  --> H : tree 0 x y z h = 0
  | zero => rw [tree] at H; /-> H : (if 0 = 0 then 1 else if cell x y z h = 0 then 0 else ∑ i ∈ range 2, ∑ j ∈ range 2, ∑ k ∈ range 2, tree (0 - 1) (x + (↑i - 0.5) * h) (y + (↑j - 0.5) * h) (z + (↑k - 0.5) * h) (h / 2)) = 0 -/ simp at H
  | succ n ih =>
    --> ih : ∀ {x y z h : ℝ}, 0 < h → |v.ofLp 0 - x| ≤ h → |v.ofLp 1 - y| ≤ h → |v.ofLp 2 - z| ≤ h → tree n x y z h = 0 → Good v
    --> H : tree (n + 1) x y z h = 0
    rw [tree] at H
    --> H : (if n + 1 = 0 then 1 else if cell x y z h = 0 then 0 else ∑ i ∈ range 2, ∑ j ∈ range 2, ∑ k ∈ range 2, tree (n + 1 - 1) (x + (↑i - 0.5) * h) (y + (↑j - 0.5) * h) (z + (↑k - 0.5) * h) (h / 2)) = 0
    by_cases c : cell x y z h=0
    --> c : cell x y z h = 0
    · exact cellok F h0 hx hy hz c
    --> c : ¬cell x y z h = 0
    have s {t x : ℝ} (a : |t-x| ≤ h) : ∃ i∈range 2,|t-(x+((i:ℝ)-0.5)*h)| ≤ h/2 := by
      rw [abs_le] at a
      --> a : -h ≤ t - x ∧ t - x ≤ h
      rcases le_total t x with b|b
      --> b : t ≤ x
      · refine ⟨0,by simp,abs_le.2 ⟨?_,?_⟩⟩ <;> push_cast <;> linarith
      --> b : x ≤ t
      · refine ⟨1,by simp,abs_le.2 ⟨?_,?_⟩⟩ <;> push_cast <;> linarith
    obtain ⟨i,hi,a⟩ := s hx
    --> i : ℕ;  hi : i ∈ range 2;  a : |v.ofLp 0 - (x + (↑i - 0.5) * h)| ≤ h / 2
    obtain ⟨j,hj,b⟩ := s hy
    --> j : ℕ;  hj : j ∈ range 2;  b : |v.ofLp 1 - (y + (↑j - 0.5) * h)| ≤ h / 2
    obtain ⟨k,hk,d⟩ := s hz
    --> k : ℕ;  hk : k ∈ range 2;  d : |v.ofLp 2 - (z + (↑k - 0.5) * h)| ≤ h / 2
    simp only [c,Nat.add_one_ne_zero,↓reduceIte,↓reduceDIte,sum_eq_zero_iff] at H
    --> H : ∀ i ∈ range 2, ∀ i_1 ∈ range 2, ∀ i_2 ∈ range 2, tree (n + 1 - 1) (x + (↑i - 0.5) * h) (y + (↑i_1 - 0.5) * h) (z + (↑i_2 - 0.5) * h) (h / 2) = 0
    exact ih (half_pos h0) a b d (H i hi j hj k hk)
lemma good (F : C.Facts) (v) : Good v := by
  have ⟨A,Q,N,P,_,E,T,_⟩ := F
  --> A : ∀ a < 10, 0 ≤ lP a 3;  Q : ∀ a < 32, 0 ≤ lQ a 3 ∧ 0 < lQ a 4
  --> N : ∀ a < 10, ds (nX a 0) (nX a 1) (nX a 2) ≤ 20 ∧ 0 ≤ nZ a ∧ 0 ≤ lP a 5
  --> P : ∀ a < 10, ds (lP a 0) (lP a 1) (lP a 2) ≤ 20;  left✝ : lP 9 3 = 0 ∧ lP 9 4 = 0
  --> E : ∑ a ∈ range 10, nZ a / 60 + lP 9 6 + ∑ a ∈ range 10, Real.exp (2 * lP a 4 - lP a 3 * 3600) * (|lP a 6 - lP 9 6| + 2 * lP a 3) + 1 / √(2 * Real.pi * 1000000) < mo
  --> T : ∀ i < 80, ∀ j < 80, ∀ k < 80, tree 22 (2 * ↑i - 79) (2 * ↑j - 79) (2 * ↑k - 79) 1 = 0
  --> right✝ : True
  rcases lt_or_ge ‖v‖ 80 with h|h
  --> h : ‖v‖ < 80
  · have s (k) : ∃ i:ℕ,i<80 ∧ |v k-(2*(i:ℝ)-79)| ≤ 1 := by
      have a := abs_lt.1 ((PiLp.norm_apply_le v k).trans_lt h)
      --> a : -80 < v.ofLp k ∧ v.ofLp k < 80
      have b : 0 ≤ v k/2+40 := by linarith
      refine ⟨⌊v k/2+40⌋₊,(Nat.floor_lt b).2 (by push_cast; linarith),abs_le.2 ⟨?_,?_⟩⟩ <;> linarith [Nat.floor_le b,Nat.lt_floor_add_one (v k/2+40)]
    choose i a b using s
    --> i : Fin 3 → ℕ;  a : ∀ (k : Fin 3), i k < 80;  b : ∀ (k : Fin 3), |v.ofLp k - (2 * ↑(i k) - 79)| ≤ 1
    exact treeok F 22 one_pos (b 0) (b 1) (b 2) (T _ (a 0) _ (a 1) _ (a 2))
  --> h : 80 ≤ ‖v‖
  intro _
  --> a✝ : ∀ (a : ℕ), v ≠ pt (nX a)
  --> ⊢ ∃ w > 0, VV v + ∑ a ∈ range 10, nZ a / ‖v - pt (nX a)‖ + 1 / √(2 * Real.pi * w) - mo ≤ ∑ a ∈ range 32, lQ a 3 * softCoulomb (1 / √(w + lQ a 4)) ‖v - pt (lQ a)‖
  have R (f : ℕ→ℝ) (a : ds (f 0) (f 1) (f 2) ≤ 20) : 60 ≤ ‖v-pt f‖ := by
    have : ‖pt f‖ ≤ 20 := (nds _).trans_le a
    linarith [norm_sub_norm_le v (pt f)]
  refine ⟨1000000,by norm_num,le_trans ?_ (sum_nonneg fun a ha=>mul_nonneg (Q a (mem_range.1 ha)).1 (softCoulomb_nonneg (by positivity) _))⟩
  --> ⊢ VV v + ∑ a ∈ range 10, nZ a / ‖v - pt (nX a)‖ + 1 / √(2 * Real.pi * 1000000) - mo ≤ 0
  have K (a) (ha : a∈range 10) : ch a v^2*(lP a 6-lP a 5/‖v-pt (nX a)‖)+(∑ k,ch a v^2*(vv a k v-0)^2)/2+nZ a/‖v-pt (nX a)‖ ≤ ch a v^2*lP 9 6+Real.exp (2*lP a 4-lP a 3*3600)*(|lP a 6-lP 9 6|+2*lP a 3)+nZ a/60 := by
    rw [mem_range] at ha
    --> ha : a < 10
    obtain ⟨n,z,z'⟩ := N a ha
    --> n : ds (nX a 0) (nX a 1) (nX a 2) ≤ 20;  z : 0 ≤ nZ a;  z' : 0 ≤ lP a 5
    refine add_le_add ?_ (div_le_div_of_nonneg_left z (by norm_num) (R _ n))
    --> ⊢ ch a v ^ 2 * (lP a 6 - lP a 5 / ‖v - pt (nX a)‖) + (∑ k, ch a v ^ 2 * (vv a k v - 0) ^ 2) / 2 ≤ ch a v ^ 2 * lP 9 6 + Real.exp (2 * lP a 4 - lP a 3 * 3600) * (|lP a 6 - lP 9 6| + 2 * lP a 3)
    have al := A a ha
    --> al : 0 ≤ lP a 3
    have r := R _ (P a ha)
    --> r : 60 ≤ ‖v - pt (lP a)‖
    let t := lP a 3*‖v-pt (lP a)‖^2
    have t0 : 0 ≤ t := by positivity
    have t1 : lP a 3*3600 ≤ t := mul_le_mul_of_nonneg_left (by nlinarith only [r]) al
    have S : 1 ≤ SS v := le_trans (by simp [ss,F.2.2.2.2.1.1,F.2.2.2.2.1.2]) (single_le_sum (f:=fun a=>Real.exp (2*ss a v)) (fun _ _=>(Real.exp_pos _).le) (show 9∈range 10 by simp))
    have B : ch a v^2*(t+1) ≤ Real.exp (2*lP a 4-lP a 3*3600) := by
      rw [ch2]
      --> ⊢ Real.exp (2 * ss a v) / SS v * (t + 1) ≤ Real.exp (2 * lP a 4 - lP a 3 * 3600)
      refine (mul_le_mul (div_le_self (Real.exp_pos _).le S) (Real.add_one_le_exp t) (by positivity) (by positivity)).trans ?_
      --> ⊢ Real.exp (2 * ss a v) * Real.exp t ≤ Real.exp (2 * lP a 4 - lP a 3 * 3600)
      rw [←Real.exp_add,Real.exp_le_exp]; change 2*(lP a 4-t)+t ≤ _; /-> ⊢ 2 * (lP a 4 - t) + t ≤ 2 * lP a 4 - lP a 3 * 3600 -/ linarith
    have e : ∑ k,ch a v^2*(vv a k v-0)^2=ch a v^2*4*lP a 3*t := by
      simp [t,EuclideanSpace.norm_sq_eq,Fin.sum_univ_three,vv]; /-> ⊢ ch a v ^ 2 * (2 * lP a 3 * (v.ofLp 0 - (pt (lP a)).ofLp 0)) ^ 2 + ch a v ^ 2 * (2 * lP a 3 * (v.ofLp 1 - (pt (lP a)).ofLp 1)) ^ 2 + ch a v ^ 2 * (2 * lP a 3 * (v.ofLp 2 - (pt (lP a)).ofLp 2)) ^ 2 = ch a v ^ 2 * 4 * lP a 3 * (lP a 3 * ((v.ofLp 0 - (pt (lP a)).ofLp 0) ^ 2 + (v.ofLp 1 - (pt (lP a)).ofLp 1) ^ 2 + (v.ofLp 2 - (pt (lP a)).ofLp 2) ^ 2)) -/ ring
    have B' := mul_le_mul_of_nonneg_right B (show 0 ≤ |lP a 6-lP 9 6|+2*lP a 3 by positivity)
    --> B' : ch a v ^ 2 * (t + 1) * (|lP a 6 - lP 9 6| + 2 * lP a 3) ≤ Real.exp (2 * lP a 4 - lP a 3 * 3600) * (|lP a 6 - lP 9 6| + 2 * lP a 3)
    have c : 0 ≤ ch a v^2*(lP a 5/‖v-pt (nX a)‖+t*|lP a 6-lP 9 6|+2*lP a 3) := by positivity
    rw [e]; /-> ⊢ … + ch a v ^ 2 * 4 * lP a 3 * t / 2 ≤ … -/ linarith only [B',c,mul_le_mul_of_nonneg_left (le_abs_self (lP a 6-lP 9 6)) (sq_nonneg (ch a v))]
  have K := sum_le_sum K
  --> K : ∑ i ∈ range 10, (ch i v ^ 2 * (lP i 6 - lP i 5 / ‖v - pt (nX i)‖) + (∑ k, ch i v ^ 2 * (vv i k v - 0) ^ 2) / 2 + nZ i / ‖v - pt (nX i)‖) ≤ ∑ i ∈ range 10, (ch i v ^ 2 * lP 9 6 + Real.exp (2 * lP i 4 - lP i 3 * 3600) * (|lP i 6 - lP 9 6| + 2 * lP i 3) + nZ i / 60)
  simp only [sum_add_distrib,←sum_div,←sum_mul,ch1,Fin.sum_univ_three] at K E
  --> K : ∑ x ∈ range 10, ch x v ^ 2 * (lP x 6 - lP x 5 / ‖v - pt (nX x)‖) + (∑ x ∈ range 10, ch x v ^ 2 * (vv x 0 v - 0) ^ 2 + ∑ x ∈ range 10, ch x v ^ 2 * (vv x 1 v - 0) ^ 2 + ∑ x ∈ range 10, ch x v ^ 2 * (vv x 2 v - 0) ^ 2) / 2 + ∑ x ∈ range 10, nZ x / ‖v - pt (nX x)‖ ≤ 1 * lP 9 6 + ∑ x ∈ range 10, Real.exp (2 * lP x 4 - lP x 3 * 3600) * (|lP x 6 - lP 9 6| + 2 * lP x 3) + (∑ i ∈ range 10, nZ i) / 60
  --> E : (∑ i ∈ range 10, nZ i) / 60 + lP 9 6 + … + 1 / √(2 * Real.pi * 1000000) < mo
  have I (k) : II k v (mm k v) ≤ ∑ a∈range 10,ch a v^2*(vv a k v-0)^2 := IIle k v 0
  rw [VV,Fin.sum_univ_three]; /-> ⊢ ∑ a ∈ range 10, ch a v ^ 2 * (lP a 6 - lP a 5 / ‖v - pt (nX a)‖) + (II 0 v (mm 0 v) + II 1 v (mm 1 v) + II 2 v (mm 2 v)) / 2 + … + 1 / √(2 * Real.pi * 1000000) - mo ≤ 0 -/ linarith only [K,E,I 0,I 1,I 2]
end
end

-- Module U
def U.Facts : Prop :=
  (∀ «p» : ℕ, «p» < Numerics.«nb» → ((0 : ℝ) < (Numerics.«bs» «p» (0 : ℕ)))) ∧
  (∀ «i» : ℕ, «i» < (11 : ℕ) → ((0 : ℝ) < (Numerics.«uW» «i» «i»))) ∧
  True
section
open QM Numerics Finset
lemma gc0 (x) : qm_gauss_coefficient 0 0 x=1 := by rw [qm_gauss_coefficient]; simp
lemma bd0 (n x e t) : qm_boys_down n 0 x e t=t := by rw [qm_boys_down]; simp
noncomputable def bf (p : ℕ) := gto (bs p 0) !₂[bs p 1,bs p 2,bs p 3] 0
lemma fold2 (n) (f : ℕ→ℕ→ℝ) : ∑ p∈range n,∑ q∈range n,f p q=∑ p∈range n,∑ q∈range (p+1),wt p q*(f p q+f q p) := by
  induction n with
  --> ⊢ ∑ p ∈ range 0, ∑ q ∈ range 0, f p q = ∑ p ∈ range 0, ∑ q ∈ range (p + 1), wt p q * (f p q + f q p)
  | zero => simp
  | succ n ih =>
    --> ih : ∑ p ∈ range n, ∑ q ∈ range n, f p q = ∑ p ∈ range n, ∑ q ∈ range (p + 1), wt p q * (f p q + f q p)
    --> ⊢ ∑ p ∈ range (n + 1), ∑ q ∈ range (n + 1), f p q = ∑ p ∈ range (n + 1), …
    conv_rhs => rw [sum_range_succ,←ih,sum_range_succ]
    --> ⊢ … = ∑ p ∈ range n, ∑ q ∈ range n, f p q + (∑ x ∈ range n, wt n x * (f n x + f x n) + wt n n * (f n n + f n n))
    have e : ∑ q∈range n,wt n q*(f n q+f q n)=∑ q∈range n,(f n q+f q n) := sum_congr rfl fun q h=>by simp [wt,mem_range.1 h]
    rw [e]; simp only [sum_range_succ,sum_add_distrib,wt,lt_irrefl,if_false]; /-> ⊢ ∑ x ∈ range n, ∑ q ∈ range n, f x q + ∑ q ∈ range n, f n q + (∑ x ∈ range n, f x n + f n n) = ∑ x ∈ range n, ∑ q ∈ range n, f x q + (∑ q ∈ range n, f n q + ∑ x ∈ range n, f x n + 0.5 * (f n n + f n n)) -/ ring
lemma fold4 : (∑ p∈range nb,∑ q∈range nb,∑ r∈range nb,∑ s∈range nb,uK p q r s*uG p q r s)=∑ p∈range nb,∑ q∈range (p+1),∑ r∈range nb,∑ s∈range (r+1),wt p q*wt r s*(uK p q r s+uK q p r s+uK p q s r+uK q p s r)*uG p q r s := by
  have z (h u v) : qm_expansion 0 0 0 h u v=1 := by rw [qm_expansion]; /-> ⊢ (if 0 + 0 < 0 then 0 else if 0 > 0 then (if 0 = 0 then 0 else h * qm_expansion (0 - 1) 0 (0 - 1) h u v) + u * qm_expansion (0 - 1) 0 0 h u v + ↑(0 + 1) * qm_expansion (0 - 1) 0 (0 + 1) h u v else if 0 > 0 then (if 0 = 0 then 0 else h * qm_expansion 0 (0 - 1) (0 - 1) h u v) + v * qm_expansion 0 (0 - 1) 0 h u v + ↑(0 + 1) * qm_expansion 0 (0 - 1) (0 + 1) h u v else 1) = 1 -/ simp
  have a (p q k) : pr p q k=pr q p k := by simp only [pr,qm_product,z]; congr 2; /-> ⊢ -(bs p 0 * bs q 0 / (bs p 0 + bs q 0)) * (bs p k - bs q k) ^ 2 = -(bs q 0 * bs p 0 / (bs q 0 + bs p 0)) * (bs q k - bs p k) ^ 2 -/ ring
  have b (p q k) : pc p q k=pc q p k := by simp only [pc,add_comm]
  rw [fold2]; refine sum_congr rfl fun p _=>sum_congr rfl fun q _=>?_
  --> p : ℕ;  x✝¹ : p ∈ range nb;  q : ℕ;  x✝ : q ∈ range (p + 1)
  --> ⊢ wt p q * (… + ∑ r ∈ range nb, ∑ s ∈ range nb, uK q p r s * uG q p r s) = …
  simp only [←sum_add_distrib,mul_sum]
  --> ⊢ ∑ x ∈ range nb, ∑ i ∈ range nb, wt p q * (uK p q x i * uG p q x i + uK q p x i * uG q p x i) = …
  rw [fold2]; refine sum_congr rfl fun r _=>sum_congr rfl fun s _=>?_
  --> r : ℕ;  x✝¹ : r ∈ range nb;  s : ℕ;  x✝ : s ∈ range (r + 1)
  --> ⊢ wt r s * (wt p q * (uK p q r s * uG p q r s + uK q p r s * uG q p r s) + wt p q * (uK p q s r * uG p q s r + uK q p s r * uG q p s r)) = …
  have c (r s) : uG q p r s=uG p q r s := by simp only [uG,a q p,b q p,add_comm (bs q 0) (bs p 0)]
  have d : uG p q s r=uG p q r s := by simp only [uG,a s r,b s r,add_comm (bs s 0) (bs r 0)]
  rw [c,c,d]; /-> ⊢ wt r s * (wt p q * (uK p q r s * uG p q r s + uK q p r s * uG p q r s) + wt p q * (uK p q s r * uG p q r s + uK q p s r * uG p q r s)) = … -/ ring
lemma upper (h : U.Facts) : quantity ≤ eup := by
  obtain ⟨h,hw⟩ := h
  --> h : ∀ p < nb, 0 < bs p 0;  hw : (∀ i < 11, 0 < uW i i) ∧ True
  have hb : ∀ p < nb, Trial (bf p) := fun p hp => by have := h p hp; unfold bf; /-> p : ℕ;  hp : p < nb;  this : 0 < bs p 0  ⊢ Trial (gto (bs p 0) !₂[bs p 1, bs p 2, bs p 3] 0) -/ fun_prop (disch := assumption)
  have hh {p q} (hp : p<nb) (hq : q<nb) := add_pos (h p hp) (h q hq)
  --> hh : ∀ {p q : ℕ}, p < nb → q < nb → 0 < bs p 0 + bs q 0
  have o : Orbitals 11 (combine nb bf uU) := orbitals_of_gramSchmidt hb uS co uW
    (fun p hp q hq => by unfold bf; rw [gto_overlap (hh hp hq),Fin.prod_univ_three]; /-> p : ℕ;  hp : p < nb;  q : ℕ;  hq : q < nb  ⊢ qm_overlap (bs p 0) (!₂[bs p 1, bs p 2, bs p 3].ofLp 0) (0 0) (bs q 0) (!₂[bs q 1, bs q 2, bs q 3].ofLp 0) (0 0) * qm_overlap (bs p 0) (!₂[bs p 1, bs p 2, bs p 3].ofLp 1) (0 1) (bs q 0) (!₂[bs q 1, bs q 2, bs q 3].ofLp 1) (0 1) * qm_overlap (bs p 0) (!₂[bs p 1, bs p 2, bs p 3].ofLp 2) (0 2) (bs q 0) (!₂[bs q 1, bs q 2, bs q 3].ofLp 2) (0 2) = uS p q -/ rfl)
    (fun j _ i _ => by rw [uW]; try simp [Finset.sum_range]) (fun i p => by rw [uU]; try simp [Finset.sum_range]) hw.1
  obtain ⟨t,pa,n⟩ := occupy_spec (N:=22) o o rfl
  --> t : Trial (occupy 22 11 (combine nb bf uU) (combine nb bf uU))
  --> pa : Pauli 11 (occupy 22 11 (combine nb bf uU) (combine nb bf uU))
  --> n : ∫ (x : Config 22), occupy 22 11 (combine nb bf uU) (combine nb bf uU) x ^ 2 = 1
  refine (regular_molecule _ _ _).groundEnergy_le ((smoothable_pauli 11).admits t pa) (by rw [n]; simp) (le_of_eq ?_)
  --> ⊢ (molecule 22 11 nuclei).energy (occupy 22 11 (combine nb bf uU) (combine nb bf uU)) = eup * ∫ (x : Config 22), occupy 22 11 (combine nb bf uU) (combine nb bf uU) x ^ 2
  rw [n,mul_one,←form_self,(elements_molecule 22 11 nuclei).density hb (P:=uP) (Q:=uP) o o rfl (fun _ _=>rfl) (fun _ _=>rfl),nuc_eq,nuclearRepulsion_nucleiOf]
  unfold eup
  refine congrArg₂ _ (congrArg₂ _ rfl ?_) (congrArg (·/(2:ℝ)) ?_)
  --> ⊢ ∑ p ∈ range nb, ∑ q ∈ range nb, (uP p q + uP p q) * form₁ (fun y => -(List.map (fun n => n.1 / ‖y - n.2‖) (nucleiOf 9 nZ nX)).sum) (bf p) (bf q) = ∑ p ∈ range nb, ∑ q ∈ range nb, (uP p q + uP p q) * uH p q
  · refine sum_congr rfl fun p hp => sum_congr rfl fun q hq => congrArg _ ?_
    --> p : ℕ;  hp : p ∈ range nb;  q : ℕ;  hq : q ∈ range nb
    --> ⊢ form₁ (fun y => -(List.map (fun n => n.1 / ‖y - n.2‖) (nucleiOf 9 nZ nX)).sum) (bf p) (bf q) = uH p q
    rw [mem_range] at hp hq
    --> hp : p < nb;  hq : q < nb
    have := hb p hp
    --> this : Trial (bf p)
    have := hb q hq
    --> this : Trial (bf q)
    have v (a) : ∫ x, 1/‖x-!₂[nX a 0,nX a 1,nX a 2]‖*(bf p x*bf q x) = uV p q a := by
      unfold bf; rw [gto_coulomb (hh hp hq)]
      --> ⊢ (2 * Real.pi / (bs p 0 + bs q 0) * hermiteSum (bs p 0) !₂[bs p 1, bs p 2, bs p 3] 0 (bs q 0) !₂[bs q 1, bs q 2, bs q 3] 0 fun t => hermiteCoulomb 0 (bs p 0 + bs q 0) t (productCentre (bs p 0) !₂[bs p 1, bs p 2, bs p 3] (bs q 0) !₂[bs q 1, bs q 2, bs q 3] - !₂[nX a 0, nX a 1, nX a 2])) = uV p q a
      simp [hermiteSum,hermiteCoulomb_eq,qm_hermite_coulomb,gc0,bd0,productCentre,uV,pr,pc]
    simp only [sum_nucleiOf]
    --> ⊢ form₁ (fun y => -∑ x ∈ range 9, nZ x / ‖y - !₂[nX x 0, nX x 1, nX x 2]‖) (bf p) (bf q) = uH p q
    rw [form₁_eq (by fun_prop) (hb p hp) (hb q hq),uH,sub_eq_add_neg]
    --> ⊢ ∑ k, (∫ (x : Space), pd (unit k) (bf p) x * pd (unit k) (bf q) x) / 2 + ∫ (x : Space), (-∑ x_1 ∈ range 9, nZ x_1 / ‖x - !₂[nX x_1 0, nX x_1 1, nX x_1 2]‖) * (bf p x * bf q x) = (sl p q 1 * ov p q 2 * ov p q 3 + ov p q 1 * sl p q 2 * ov p q 3 + ov p q 1 * ov p q 2 * sl p q 3) / 2 + -∑ a ∈ range 9, nZ a * uV p q a
    congr 1
    --> ⊢ ∑ k, (∫ (x : Space), pd (unit k) (bf p) x * pd (unit k) (bf q) x) / 2 = (sl p q 1 * ov p q 2 * ov p q 3 + ov p q 1 * sl p q 2 * ov p q 3 + ov p q 1 * ov p q 2 * sl p q 3) / 2
    · simp [bf,gto_slopes (hh hp hq),Fin.sum_univ_three,Fin.prod_univ_three,sl,ov,add_div]
    --> ⊢ … = -∑ a ∈ range 9, nZ a * uV p q a
    · simp only [←v,←integral_const_mul]
      --> ⊢ … = -∑ x ∈ range 9, ∫ (a : WithLp 2 (Fin 3 → ℝ)), nZ x * (1 / ‖a - !₂[nX x 0, nX x 1, nX x 2]‖ * (bf p a * bf q a))
      rw [←integral_finsetSum _ (by intros; fun_prop),←integral_neg]
      --> ⊢ … = ∫ (a : WithLp 2 (Fin 3 → ℝ)), -∑ i ∈ range 9, nZ i * (1 / ‖a - !₂[nX i 0, nX i 1, nX i 2]‖ * (bf p a * bf q a))
      simp only [neg_mul,sum_mul,div_eq_mul_inv,one_mul,mul_assoc]
  --> ⊢ ∑ p ∈ range nb, ∑ q ∈ range nb, ∑ r ∈ range nb, ∑ s ∈ range nb, ((uP p q + uP p q) * (uP r s + uP r s) - uP p s * uP q r - uP p s * uP q r) * ∫ (y : Space) (z : Space), (bf p * bf q) y * (bf r * bf s) z / ‖y - z‖ = ∑ p ∈ range nb, ∑ q ∈ range (p + 1), ∑ r ∈ range nb, ∑ s ∈ range (r + 1), wt p q * wt r s * (uK p q r s + uK q p r s + uK p q s r + uK q p s r) * uG p q r s
  · refine Eq.trans ?_ fold4
    --> ⊢ … = ∑ p ∈ range nb, ∑ q ∈ range nb, ∑ r ∈ range nb, ∑ s ∈ range nb, uK p q r s * uG p q r s
    refine sum_congr rfl fun p hp => sum_congr rfl fun q hq => sum_congr rfl fun r hr => sum_congr rfl fun s hs => congrArg _ ?_
    --> p : ℕ;  hp : p ∈ range nb;  q : ℕ;  hq : q ∈ range nb;  r : ℕ;  hr : r ∈ range nb;  s : ℕ
    --> hs : s ∈ range nb
    --> ⊢ ∫ (y : Space) (z : Space), (bf p * bf q) y * (bf r * bf s) z / ‖y - z‖ = uG p q r s
    rw [mem_range] at hp hq hr hs
    --> hp : p < nb;  hq : q < nb;  hr : r < nb;  hs : s < nb
    simp only [Pi.mul_apply,bf]
    --> ⊢ ∫ (y : Space) (z : Space), gto (bs p 0) !₂[bs p 1, bs p 2, bs p 3] 0 y * gto (bs q 0) !₂[bs q 1, bs q 2, bs q 3] 0 y * (gto (bs r 0) !₂[bs r 1, bs r 2, bs r 3] 0 z * gto (bs s 0) !₂[bs s 1, bs s 2, bs s 3] 0 z) / ‖y - z‖ = uG p q r s
    rw [gto_repulsion (hh hp hq) (hh hr hs)]
    simp [hermiteSum,hermiteCoulomb_eq,qm_hermite_coulomb,gc0,bd0,productCentre,uG,pr,pc]
end

-- Module Main
def Main.Facts : Prop :=
  ((-(173.3015 : ℝ)) < ((((Numerics.«enn» - Numerics.«eself») - ((22 : ℝ) * Numerics.«mo»)) - ((2 : ℝ) * Numerics.«occ»)))) ∧
  ((Numerics.«eup») < (-(110.1941 : ℝ))) ∧
  True
theorem Facts.L (h : _root_.Facts) : L.Facts :=
  ⟨h.1, trivial⟩
theorem Facts.C (h : _root_.Facts) : C.Facts := …  -- left out, as it's much like another proof
theorem Facts.U (h : _root_.Facts) : U.Facts :=
  ⟨h.2.2.2.2.2.2.2.2.1, h.2.2.2.2.2.2.2.2.2.1, trivial⟩
theorem Facts.Main (h : _root_.Facts) : Main.Facts :=
  ⟨h.2.2.2.2.2.2.2.2.2.2.1, h.2.2.2.2.2.2.2.2.2.2.2.1, trivial⟩
section
open QM Numerics Finset
lemma potle (F : C.Facts) : ∀ᵐ x : Config 22,∑ i,VV (x i)+(enn-eself-22*mo) ≤ (molecule 22 11 nuclei).potential x := by
  have n : ∀ᵐ x : Config 22,∀ i a,x i≠pt (nX a) := ae_all_iff.2 fun i=>ae_all_iff.2 fun a=>ae_particle (volume.ae_ne _) i
  filter_upwards [n,ae_distinct] with x n d
  --> x : Config 22;  n : ∀ (i : Fin 22) (a : ℕ), x i ≠ pt (nX a);  d : ∀ (i j : Fin 22), i ≠ j → x i ≠ x j
  choose w w0 H using fun i=>good F (x i) (n i)
  --> w : Fin 22 → ℝ;  w0 : ∀ (i : Fin 22), w i > 0
  --> H : ∀ (i : Fin 22), VV (x i) + ∑ a ∈ range 10, nZ a / ‖x i - pt (nX a)‖ + 1 / √(2 * Real.pi * w i) - mo ≤ ∑ a ∈ range 32, lQ a 3 * softCoulomb (1 / √(w i + lQ a 4)) ‖x i - pt (lQ a)‖
  have O := onsager_clouds x w0 (range 32) (lQ · 3) (fun a=>pt (lQ a)) (v:=(lQ · 4)) fun a ha=>(F.2.1 a (mem_range.1 ha)).2
  --> O : ∑ i, (∑ a ∈ range 32, lQ a 3 * softCoulomb (1 / √(w i + lQ a 4)) ‖x i - pt (lQ a)‖ - 1 / √(2 * Real.pi * w i)) - (∑ a ∈ range 32, ∑ b ∈ range 32, lQ a 3 * softCoulomb (1 / √(lQ a 4 + lQ b 4)) ‖pt (lQ a) - pt (lQ b)‖ * lQ b 3) / 2 ≤ ∑ i, ∑ j < i, softCoulomb (1 / √(w i + w j)) ‖x i - x j‖
  have e : (∑ a∈range 32,∑ b∈range 32,lQ a 3*softCoulomb (1/√(lQ a 4+lQ b 4)) ‖pt (lQ a)-pt (lQ b)‖*lQ b 3)/2=eself := by
    simp only [softCoulomb_eq_boys,nds]; /-> ⊢ (∑ x ∈ range 32, ∑ x_1 ∈ range 32, lQ x 3 * (2 * (1 / √(lQ x 4 + lQ x_1 4)) / √Real.pi * boys 0 ((1 / √(lQ x 4 + lQ x_1 4)) ^ 2 * ds ((pt (lQ x) - pt (lQ x_1)).ofLp 0) ((pt (lQ x) - pt (lQ x_1)).ofLp 1) ((pt (lQ x) - pt (lQ x_1)).ofLp 2) ^ 2)) * lQ x_1 3) / 2 = eself -/ rfl
  rw [e] at O
  --> O : … - eself ≤ …
  have O := O.trans (sum_le_sum fun i _=>sum_le_sum fun j hj=>softCoulomb_le _ (norm_pos_iff.2 (sub_ne_zero.2 (d i j (mem_Iio.1 hj).ne'))))
  --> O : … ≤ ∑ i, ∑ i_1 < i, 1 / ‖x i - x i_1‖
  have K := sum_le_sum (s:=univ) fun i _=>H i
  --> K : ∑ i, (VV (x i) + ∑ a ∈ range 10, nZ a / ‖x i - pt (nX a)‖ + 1 / √(2 * Real.pi * w i) - mo) ≤ ∑ i, ∑ a ∈ range 32, lQ a 3 * softCoulomb (1 / √(w i + lQ a 4)) ‖x i - pt (lQ a)‖
  have r : nuclearRepulsion nuclei=enn := by rw [nuc_eq,nuclearRepulsion_nucleiOf]; /-> ⊢ ∑ a ∈ range 9, ∑ b ∈ range a, nZ a * nZ b / √(∑ k ∈ range 3, (nX a k - nX b k) ^ 2) = enn -/ rfl
  change _ ≤ coulomb nuclei x+nuclearRepulsion nuclei
  --> ⊢ ∑ i, VV (x i) + (enn - eself - 22 * mo) ≤ coulomb nuclei x + nuclearRepulsion nuclei
  rw [r,nuc_eq]
  --> ⊢ ∑ i, VV (x i) + (enn - eself - 22 * mo) ≤ coulomb (nucleiOf 9 nZ nX) x + enn
  have z : nZ 9=0 := by simp [nZ]
  simp only [coulomb,sum_nucleiOf,sum_range_succ _ 9,z,zero_div,add_zero,sum_add_distrib,sum_sub_distrib,pt] at K O ⊢
  --> K : ∑ x_1, VV (x x_1) + ∑ x_1, ∑ a ∈ range 9, nZ a / ‖x x_1 - !₂[nX a 0, nX a 1, nX a 2]‖ + ∑ x, 1 / √(2 * Real.pi * w x) - ∑ x, mo ≤ ∑ i, ∑ a ∈ range 32, lQ a 3 * softCoulomb (1 / √(w i + lQ a 4)) ‖x i - !₂[lQ a 0, lQ a 1, lQ a 2]‖
  --> O : ∑ x_1, ∑ a ∈ range 32, lQ a 3 * softCoulomb (1 / √(w x_1 + lQ a 4)) ‖x x_1 - !₂[lQ a 0, lQ a 1, lQ a 2]‖ - ∑ x, 1 / √(2 * Real.pi * w x) - eself ≤ ∑ i, ∑ i_1 < i, 1 / ‖x i - x i_1‖
  --> ⊢ … ≤ ∑ x_1, ∑ j < x_1, 1 / ‖x x_1 - x j‖ - ∑ x_1, ∑ x_2 ∈ range 9, nZ x_2 / ‖x x_1 - !₂[nX x_2 0, nX x_2 1, nX x_2 2]‖ + enn
  have m : ∑ _i : Fin 22,mo=22*mo := by simp
  linarith only [K,O,m]
lemma lower (F : C.Facts) (G : L.Facts) : enn-eself-22*mo-2*occ ≤ quantity := by
  have R := regular_molecule 22 11 nuclei
  --> R : Regular (molecule 22 11 nuclei)
  refine R.le_groundEnergy_iff.2 fun ψ t p=>?_
  --> ψ : (Fin 22 → Space) → ℝ;  t : Test ψ;  p : (molecule 22 11 nuclei).Allowed ψ
  --> ⊢ (enn - eself - 22 * mo - 2 * occ) * ∫ (x : Fin 22 → Space), ψ x ^ 2 ≤ (molecule 22 11 nuclei).energy ψ
  have A := add_spins (fill G t p 0) (fill G t p 1)
  --> A : (-occ * ∫ (x : Config 22), ψ x ^ 2) + -occ * ∫ (x : Config 22), ψ x ^ 2 ≤ ∑ i, ((∫ (x : Config 22), gradSqOf i ψ x) / 2 + ∫ (x : Config 22), VV (x i) * ψ x ^ 2)
  have W := R.weight
  --> W : Weight (molecule 22 11 nuclei).potential
  have V := VVw
  --> V : Weight VV
  have I (i) : Integrable fun x : Config 22=>VV (x i)*ψ x^2 := by fun_prop
  have J := integrable_finsetSum univ fun i _=>I i
  --> J : Integrable (fun a => ∑ i, VV (a i) * ψ a ^ 2) volume
  have B : ∫ x,(∑ i,VV (x i)*ψ x^2+(enn-eself-22*mo)*ψ x^2) ≤ ∫ x,(molecule 22 11 nuclei).potential x*ψ x^2 := by
    refine integral_mono_ae (J.add (by fun_prop)) (by fun_prop) ((potle F).mono fun x h=>?_)
    --> x : Config 22;  h : ∑ i, VV (x i) + (enn - eself - 22 * mo) ≤ (molecule 22 11 nuclei).potential x
    --> ⊢ (fun x => …) x ≤ (fun x => …) x
    simp only [←sum_mul,←add_mul]; /-> ⊢ (∑ i, VV (x i) + (enn - eself - 22 * mo)) * ψ x ^ 2 ≤ (molecule 22 11 nuclei).potential x * ψ x ^ 2 -/ gcongr
  rw [integral_add J (by fun_prop),integral_finsetSum _ fun i _=>I i,integral_const_mul] at B
  --> B : (∑ i, ∫ (a : Config 22), VV (a i) * ψ a ^ 2) + (enn - eself - 22 * mo) * ∫ (a : Config 22), ψ a ^ 2 ≤ …
  rw [energy_eq W t.trial]
  --> ⊢ … ≤ ∑ i, (∫ (x : Config 22), gradSqOf i ψ x) / (2 * (molecule 22 11 nuclei).mass i) + ∫ (x : Fin 22 → Space), (molecule 22 11 nuclei).potential x * ψ x ^ 2
  have m (i) : (molecule 22 11 nuclei).mass i=1 := rfl
  simp only [m,mul_one,sum_add_distrib] at A ⊢
  --> A : … ≤ ∑ x, (∫ (x_1 : Config 22), gradSqOf x ψ x_1) / 2 + ∑ x, ∫ (x_1 : Config 22), VV (x_1 x) * ψ x_1 ^ 2
  --> ⊢ … ≤ ∑ x, (∫ (x_1 : Config 22), gradSqOf x ψ x_1) / 2 + …
  linarith
theorem main : Facts → Claim (-173.3015) ∧ ¬Claim (-110.1941) :=
  fun h => ⟨le_trans (by linarith [h.Main.1]) (lower h.C h.L),fun c=>by unfold Claim at c; /-> c : -110.1941 ≤ quantity  ⊢ False -/ linarith [upper h.U,h.Main.2.1]⟩
end
```
